# Isotope shift of Ga²⁴⁺: bounds proved in Lean

## Problem

I want rigorous lower and upper bounds on the mass shift of the ground-state energy of the gallium ion Ga²⁴⁺, in hartree: the energy of seven electrons with the gallium-69 nucleus, less that with the gallium-71 nucleus. A nucleus of finite mass moves. The Hamiltonian is the nonrelativistic Coulomb one for point charges, with no other interaction. The Lean file below gives the masses, in electron masses. Any total spin is allowed: the file shares identical particles evenly among their spin projections, which loses no energy level.

## Result

The exact value is between 0 and 0.002453516754.

## The claim in Lean 4

```lean
import Mathlib

open MeasureTheory

abbrev Space := EuclideanSpace ℝ (Fin 3)

/-- `N` quantum particles: their masses, their potential energy, and a condition on their wave function. -/
structure Particles (N : ℕ) where
  mass : Fin N → ℝ
  potential : (Fin N → Space) → ℝ
  Allowed : ((Fin N → Space) → ℝ) → Prop

def Particles.IsState {N : ℕ} (S : Particles N) (ψ : (Fin N → Space) → ℝ) : Prop :=
  ContDiff ℝ (⊤ : ℕ∞) ψ ∧ HasCompactSupport ψ ∧ S.Allowed ψ ∧ ∫ x, ψ x ^ 2 = 1

noncomputable def kinetic {N : ℕ} (mass : Fin N → ℝ) (ψ : (Fin N → Space) → ℝ)
    (x : Fin N → Space) : ℝ :=
  ∑ i, ∑ k, fderiv ℝ ψ x (Pi.single i (EuclideanSpace.single k 1)) ^ 2 / (2 * mass i)

noncomputable def Particles.energy {N : ℕ} (S : Particles N) (ψ : (Fin N → Space) → ℝ) : ℝ :=
  ∫ x, (kinetic S.mass ψ x + S.potential x * ψ x ^ 2)

noncomputable def Particles.groundEnergy {N : ℕ} (S : Particles N) : ℝ :=
  sInf (S.energy '' {ψ | S.IsState ψ})

/-- The Pauli principle for electrons, of which the first `up` have spin up and the rest spin down. -/
def Pauli {N : ℕ} (up : ℕ) (ψ : (Fin N → Space) → ℝ) : Prop :=
  ∀ i j : Fin N, i ≠ j → (i.val < up ↔ j.val < up) → ∀ x, ψ (x ∘ Equiv.swap i j) = -ψ x

/-- The Coulomb energy of electrons at `x`, among nuclei given as (charge, position). -/
noncomputable def coulomb {N : ℕ} (nuclei : List (ℝ × Space)) (x : Fin N → Space) : ℝ :=
  ∑ i, ((∑ j ∈ Finset.Iio i, 1 / ‖x i - x j‖) - (nuclei.map fun n => n.1 / ‖x i - n.2‖).sum)

/-- The Coulomb repulsion of the nuclei, with each pair counted once. -/
noncomputable def nuclearRepulsion : List (ℝ × Space) → ℝ
  | [] => 0
  | n :: rest => (rest.map fun m => n.1 * m.1 / ‖n.2 - m.2‖).sum + nuclearRepulsion rest

/-- `N` electrons, `up` of them with spin up, among fixed nuclei. -/
noncomputable def molecule (N up : ℕ) (nuclei : List (ℝ × Space)) : Particles N where
  mass _ := 1
  potential x := coulomb nuclei x + nuclearRepulsion nuclei
  Allowed := Pauli up

/-- The same particles, with a further condition on their wave function. -/
def Particles.restrict {N : ℕ} (S : Particles N) (P : ((Fin N → Space) → ℝ) → Prop) : Particles N :=
  { S with Allowed := fun ψ => S.Allowed ψ ∧ P ψ }

/-- The same particles, with `V` added to their potential energy. -/
def Particles.perturb {N : ℕ} (S : Particles N) (V : (Fin N → Space) → ℝ) : Particles N :=
  { S with potential := fun x => S.potential x + V x }

/-- The energy levels, by the min-max principle. They are counted from 0, with multiplicity. -/
noncomputable def Particles.level {N : ℕ} (S : Particles N) (k : ℕ) : ℝ :=
  sInf {E | ∃ ψ : Fin (k + 1) → (Fin N → Space) → ℝ, ∀ c : Fin (k + 1) → ℝ, ∑ a, c a ^ 2 = 1 →
    S.IsState (∑ a, c a • ψ a) ∧ S.energy (∑ a, c a • ψ a) ≤ E}

noncomputable def mean {N : ℕ} (f ψ : (Fin N → Space) → ℝ) : ℝ :=
  ∫ x, f x * ψ x ^ 2

/-- The value of `A` in the ground state, or its least value if there are several: the lower limit of
`A ψ` as the energy of `ψ` tends to the lowest. -/
noncomputable def Particles.groundValue {N : ℕ} (S : Particles N) (A : ((Fin N → Space) → ℝ) → ℝ) : ℝ :=
  sSup {a | ∃ ε > 0, ∀ ψ, S.IsState ψ → S.energy ψ ≤ S.groundEnergy + ε → a ≤ A ψ}

/-- Moving point charges, among any fixed nuclei. Particles with the same label are identical and have
the same spin projection. They are bosons if that label is in `bosons`, and otherwise fermions. -/
noncomputable def moving (N : ℕ) (mass charge : Fin N → ℝ) (label : Fin N → ℕ) (bosons : List ℕ)
    (fixed : List (ℝ × Space)) : Particles N where
  mass := mass
  potential x := (∑ i, ((∑ j ∈ Finset.Iio i, charge i * charge j / ‖x i - x j‖) +
    (fixed.map fun n => charge i * n.1 / ‖x i - n.2‖).sum)) + nuclearRepulsion fixed
  Allowed ψ := ∀ i j, i ≠ j → label i = label j →
    ∀ x, ψ (x ∘ Equiv.swap i j) = if label i ∈ bosons then ψ x else -ψ x

noncomputable def lighter : Particles 8 :=
  moving 8
    (mass := ![1, 1, 1, 1, 1, 1, 1, 125612.7])
    (charge := ![-1, -1, -1, -1, -1, -1, -1, 31])
    (label := ![0, 0, 0, 0, 1, 1, 1, 2])
    (bosons := []) (fixed := [])

noncomputable def heavier : Particles 8 :=
  moving 8
    (mass := ![1, 1, 1, 1, 1, 1, 1, 129256.9])
    (charge := ![-1, -1, -1, -1, -1, -1, -1, 31])
    (label := ![0, 0, 0, 0, 1, 1, 1, 2])
    (bosons := []) (fixed := [])

noncomputable def quantity : ℝ :=
  lighter.groundEnergy - heavier.groundEnergy

def Claim (bound : ℝ) : Prop :=
  bound ≤ quantity
```

No numerical facts are assumed, so `Facts` below is just `True`.

## Proof

Comments that start with `-->` or `/->` are Lean's own output: what is new in the first goal and its hypotheses before the next tactic, apart from very long entries. In them, … is a subterm that hasn't changed since that goal or hypothesis was last shown.

```lean
-- Left out here: 1117 repetitive declarations (Config, unit, unitOf, …, add_spins).
section
open QM
lemma rg (m c : Fin 8 → ℝ) (l) (h : ∀ i, 0 < m i) : Regular (moving 8 m c l [] []) := by
  refine Mild.regular ?_ h (sector_labels _ _)
  simp only [moving,List.map_nil,List.sum_nil]
  fun_prop
lemma rl : Regular lighter := rg _ _ _ (by intro i; fin_cases i <;> norm_num)
lemma rh : Regular heavier := rg _ _ _ (by intro i; fin_cases i <;> norm_num)
lemma atom (c : Space) {u : Config 7 → ℝ} (h : Test u) (p : Pauli 4 u) :
    -1561.625*(∫ x,u x^2) ≤ ∑ i, ((∫ x,gradSqOf i u x)/2+∫ x, -31/‖x i-c‖*u x^2) := …  -- left out, as it's proved elsewhere
section
variable {u : Config 8 → ℝ}
lemma ig (h : Test u) (i) : Integrable (gradSqOf i u) := by unfold gradSqOf; /-> ⊢ Integrable (fun x => ∑ k, pd (unitOf i k) u x ^ 2) volume -/ fun_prop
lemma ik (h : Test u) (m) : Integrable (kinetic m u) := by
  rw [funext (kinetic_eq m u)]
  --> ⊢ Integrable (fun x => ∑ i, gradSqOf i u x / (2 * m i)) volume
  exact integrable_finset_sum _ fun i _ => (ig h i).div_const _
lemma iv {n} {u V : Config n → ℝ} (h : Test u) (w : Weight V) : Integrable fun x => V x*u x^2 := by fun_prop
lemma ie (h : Test u) {S} (r : Regular S) : Integrable fun x => kinetic S.mass u x+S.potential x*u x^2 := (ik h _).add (iv h r.weight)
lemma low : -1561.625 ≤ heavier.groundEnergy := …  -- left out, as it's proved elsewhere
lemma mo : heavier.groundEnergy ≤ lighter.groundEnergy := by
  refine rl.le_groundEnergy_iff.2 fun u h p => (rh.le_groundEnergy_iff.1 le_rfl u h p).trans ?_
  refine integral_mono (ie h rh) (ie h rl) fun x => add_le_add ?_ le_rfl
  simp [kinetic_eq,heavier,lighter,moving,Fin.sum_univ_eight]
  unfold gradSqOf
  gcongr
  norm_num
end
noncomputable def tt : ℝ := 1/(1+7*(1/125612.7-1/129256.9))
noncomputable def LL : Config 8 ≃L[ℝ] Config 8 := LinearEquiv.toContinuousLinearEquiv
 { toFun := fun x i => tt • (x i-(36442/1292569:ℝ) • x 7)
   invFun := fun x i => tt⁻¹ • (x i+(36442/1256127:ℝ) • x 7)
   map_add' := by intro x y; funext i; simp only [Pi.add_apply]; /-> x y : Config 8;  i : Fin 8  ⊢ tt • (x i + y i - (36442 / 1292569) • (x 7 + y 7)) = tt • (x i - (36442 / 1292569) • x 7) + tt • (y i - (36442 / 1292569) • y 7) -/ module
   map_smul' := by intro x y; funext i; simp only [Pi.smul_apply,RingHom.id_apply]; /-> x : ℝ;  y : Config 8;  i : Fin 8  ⊢ tt • (x • y i - (36442 / 1292569) • x • y 7) = x • tt • (y i - (36442 / 1292569) • y 7) -/ module
   left_inv := by intro x; funext i; simp only [tt]; /-> x : Config 8;  i : Fin 8  ⊢ (1 / (1 + 7 * (1 / 125612.7 - 1 / 129256.9)))⁻¹ • ((1 / (1 + 7 * (1 / 125612.7 - 1 / 129256.9))) • (x i - (36442 / 1292569) • x 7) + (36442 / 1256127) • (1 / (1 + 7 * (1 / 125612.7 - 1 / 129256.9))) • (x 7 - (36442 / 1292569) • x 7)) = x i -/ module
   right_inv := by intro x; funext i; simp only [tt]; module }
lemma La (x i) : LL x i=tt • (x i-(36442/1292569:ℝ) • x 7) := rfl
lemma kin (u : Config 8 → ℝ) (x) : kinetic lighter.mass (fun x => u (LL x)) x ≤ tt*kinetic heavier.mass u (LL x) := by
  have a (v) := pd_affine LL 0 u v x
  --> a : ∀ (v : Config 8), pd v (fun x => u (LL x + 0)) x = pd (LL v) u (LL x + 0)
  simp only [add_zero] at a
  --> a : ∀ (v : Config 8), pd v (fun x => u (LL x)) x = pd (LL v) u (LL x)
  have b (i k) : LL (unitOf i k)=tt • (unitOf i k-(if i=7 then 36442/1292569 else 0:ℝ) • ∑ j,unitOf j k) := by
    funext j
    --> j : Fin 8
    --> ⊢ LL (unitOf i k) j = (tt • (unitOf i k - (if i = 7 then 36442 / 1292569 else 0) • ∑ j, unitOf j k)) j
    by_cases h : i=7 <;> simp [La,unitOf,h,Finset.sum_apply]
  simp only [kinetic_eq,gradSqOf,a,Finset.sum_div]
  --> ⊢ ∑ x_1, ∑ i, pd (LL (unitOf x_1 i)) u (LL x) ^ 2 / (2 * lighter.mass x_1) ≤ tt * ∑ i, ∑ i_1, pd (unitOf i i_1) u (LL x) ^ 2 / (2 * heavier.mass i)
  rw [Finset.sum_comm,Finset.sum_comm (s:=(Finset.univ : Finset (Fin 8))),Finset.mul_sum]
  --> ⊢ ∑ y, ∑ x_1, pd (LL (unitOf x_1 y)) u (LL x) ^ 2 / (2 * lighter.mass x_1) ≤ ∑ i, tt * ∑ x_1, pd (unitOf x_1 i) u (LL x) ^ 2 / (2 * heavier.mass x_1)
  refine Finset.sum_le_sum fun k _ => ?_
  --> k : Fin 3;  x✝ : k ∈ Finset.univ
  --> ⊢ ∑ x_1, pd (LL (unitOf x_1 k)) u (LL x) ^ 2 / (2 * lighter.mass x_1) ≤ tt * ∑ x_1, pd (unitOf x_1 k) u (LL x) ^ 2 / (2 * heavier.mass x_1)
  simp only [b,pd,map_smul,map_sub,map_sum]
  --> ⊢ ∑ x_1, (tt • ((fderiv ℝ u (LL x)) (unitOf x_1 k) - (if x_1 = 7 then 36442 / 1292569 else 0) • ∑ x_2, (fderiv ℝ u (LL x)) (unitOf x_2 k))) ^ 2 / (2 * lighter.mass x_1) ≤ tt * ∑ x_1, (fderiv ℝ u (LL x)) (unitOf x_1 k) ^ 2 / (2 * heavier.mass x_1)
  obtain ⟨p,hp⟩ : ∃ p : Fin 8 → ℝ, ∀ i,fderiv ℝ u (LL x) (unitOf i k)=p i := ⟨_,fun _ => rfl⟩
  have c := sq_sum_le_card_mul_sum_sq (s:=Finset.univ) (f:=fun i : Fin 7 => p i.castSucc)
  --> c : (∑ i, p i.castSucc) ^ 2 ≤ ↑Finset.univ.card * ∑ i, p i.castSucc ^ 2
  simp [Fin.sum_univ_seven] at c
  --> c : (p 0 + p 1 + p 2 + p 3 + p 4 + p 5 + p 6) ^ 2 ≤ 7 * (p 0 ^ 2 + p 1 ^ 2 + p 2 ^ 2 + p 3 ^ 2 + p 4 ^ 2 + p 5 ^ 2 + p 6 ^ 2)
  simp [hp,Fin.sum_univ_eight,lighter,heavier,moving]
  --> ⊢ (tt * p 0) ^ 2 / 2 + (tt * p 1) ^ 2 / 2 + (tt * p 2) ^ 2 / 2 + (tt * p 3) ^ 2 / 2 + (tt * p 4) ^ 2 / 2 + (tt * p 5) ^ 2 / 2 + (tt * p 6) ^ 2 / 2 + (tt * (p 7 - 36442 / 1292569 * (p 0 + p 1 + p 2 + p 3 + p 4 + p 5 + p 6 + p 7))) ^ 2 / (2 * 125612.7) ≤ tt * (p 0 ^ 2 / 2 + p 1 ^ 2 / 2 + p 2 ^ 2 / 2 + p 3 ^ 2 / 2 + p 4 ^ 2 / 2 + p 5 ^ 2 / 2 + p 6 ^ 2 / 2 + p 7 ^ 2 / (2 * 129256.9))
  norm_num [tt]
  linarith [sq_nonneg (p 7),sq_nonneg (p 0+p 1+p 2+p 3+p 4+p 5+p 6+p 7)]
lemma upp : lighter.groundEnergy/tt ≤ heavier.groundEnergy := by
  haveI v : (volume : Measure (Config 8)).IsAddHaarMeasure := by first | infer_instance | exact Measure.pi.isAddHaarMeasure _
  haveI : ((volume : Measure (Config 8)).map LL).IsAddHaarMeasure := LL.isAddHaarMeasure_map volume
  have t : 0<tt := by norm_num [tt]
  obtain ⟨c,c0,hc⟩ : ∃ c : ℝ,0<c ∧ ∀ f : Config 8 → ℝ,∫ x,f (LL x)=c*∫ x,f x := by
    refine ⟨Measure.addHaarScalarFactor (volume.map LL) (volume : Measure (Config 8)),NNReal.coe_pos.2 (Measure.addHaarScalarFactor_pos_of_isAddHaarMeasure _ _),fun f => ?_⟩
    --> f : Config 8 → ℝ
    --> ⊢ ∫ (x : Config 8), f (LL x) = ↑((Measure.map (⇑LL) volume).addHaarScalarFactor volume) * ∫ (x : Config 8), f x
    have e : ∫ x,f x ∂(volume.map LL)=∫ x,f (LL x) := integral_map_equiv LL.toHomeomorph.toMeasurableEquiv f
    rw [Measure.isAddLeftInvariant_eq_smul (volume.map LL) volume,integral_smul_nnreal_measure] at e
    --> e : (Measure.map (⇑LL) volume).addHaarScalarFactor volume • ∫ (x : Config 8), f x ∂volume = ∫ (x : Config 8), f (LL x)
    exact e.symm
  refine rh.le_groundEnergy_iff.2 fun u h p => ?_
  --> u : (Fin 8 → Space) → ℝ;  h : Test u;  p : heavier.Allowed u
  --> ⊢ lighter.groundEnergy / tt * ∫ (x : Fin 8 → Space), u x ^ 2 ≤ heavier.energy u
  have g : Test fun x => u (LL x) := ⟨h.1.comp LL.contDiff,h.2.comp_homeomorph LL.toHomeomorph⟩
  have A := rl.le_groundEnergy_iff.1 le_rfl _ g (by
    --> ⊢ lighter.Allowed fun x => u (LL x)
    intro i j n e x
    --> i j : Fin 8;  n : i ≠ j;  e : ![0, 0, 0, 0, 1, 1, 1, 2] i = ![0, 0, 0, 0, 1, 1, 1, 2] j
    --> x : Fin 8 → Space
    --> ⊢ (fun x => u (LL x)) (x ∘ ⇑(Equiv.swap i j)) = if ![0, 0, 0, 0, 1, 1, 1, 2] i ∈ [] then (fun x => u (LL x)) x else -(fun x => u (LL x)) x
    have q : Equiv.swap i j 7=7 := by clear x; revert i j; /-> ⊢ ∀ (i j : Fin 8), i ≠ j → ![0, 0, 0, 0, 1, 1, 1, 2] i = ![0, 0, 0, 0, 1, 1, 1, 2] j → (Equiv.swap i j) 7 = 7 -/ decide
    refine Eq.trans (congrArg u (funext fun k => ?_)) (p i j n e (LL x))
    --> k : Fin 8  ⊢ LL (x ∘ ⇑(Equiv.swap i j)) k = (LL x ∘ ⇑(Equiv.swap i j)) k
    simp only [La,Function.comp_apply,q])
  --> A : lighter.groundEnergy * ∫ (x : Fin 8 → Space), u (LL x) ^ 2 ≤ lighter.energy fun x => u (LL x)
  have V (x) : lighter.potential x=tt*heavier.potential (LL x) := by
    simp only [lighter,heavier,moving,List.map_nil,List.sum_nil,nuclearRepulsion,add_zero,Finset.mul_sum,La,←smul_sub,sub_sub_sub_cancel_right,norm_smul,Real.norm_of_nonneg t.le]
    --> ⊢ ∑ x_1, ∑ j < x_1, ![-1, -1, -1, -1, -1, -1, -1, 31] x_1 * ![-1, -1, -1, -1, -1, -1, -1, 31] j / ‖x x_1 - x j‖ = ∑ x_1, ∑ i < x_1, tt * (![-1, -1, -1, -1, -1, -1, -1, 31] x_1 * ![-1, -1, -1, -1, -1, -1, -1, 31] i / (tt * ‖x x_1 - x i‖))
    refine Finset.sum_congr rfl fun i _ => Finset.sum_congr rfl fun j _ => ?_
    --> i : Fin 8;  x✝¹ : i ∈ Finset.univ;  j : Fin 8;  x✝ : j ∈ Finset.Iio i
    --> ⊢ ![-1, -1, -1, -1, -1, -1, -1, 31] i * ![-1, -1, -1, -1, -1, -1, -1, 31] j / ‖x i - x j‖ = tt * (![-1, -1, -1, -1, -1, -1, -1, 31] i * ![-1, -1, -1, -1, -1, -1, -1, 31] j / (tt * ‖x i - x j‖))
    rw [←mul_div_assoc,mul_div_mul_left _ _ t.ne']
  have I (f : Config 8 → ℝ) (i : Integrable f) : Integrable fun x => f (LL x) := by
    have : Integrable f (volume.map LL) := by
      rw [Measure.isAddLeftInvariant_eq_smul (volume.map LL) volume]
      --> ⊢ Integrable f ((Measure.map (⇑LL) volume).addHaarScalarFactor volume • volume)
      exact i.smul_measure_nnreal
    exact this.comp_measurable LL.continuous.measurable
  have B := A.trans (integral_mono (ie g rl) ((I _ (ie h rh)).const_mul tt) fun x => by
    --> x : Fin 8 → Space
    --> ⊢ kinetic lighter.mass (fun x => u (LL x)) x + lighter.potential x * (fun x => u (LL x)) x ^ 2 ≤ tt * (kinetic heavier.mass u (LL x) + heavier.potential (LL x) * u (LL x) ^ 2)
    simp only [V]; /-> ⊢ … + tt * heavier.potential (LL x) * u (LL x) ^ 2 ≤ … -/ linarith [kin u x])
  --> B : lighter.groundEnergy * ∫ (x : Fin 8 → Space), u (LL x) ^ 2 ≤ ∫ (x : Fin 8 → Space), tt * (kinetic heavier.mass u (LL x) + heavier.potential (LL x) * u (LL x) ^ 2)
  rw [integral_const_mul,hc (fun x => u x^2),hc (fun x => kinetic heavier.mass u x+heavier.potential x*u x^2)] at B
  --> B : lighter.groundEnergy * (c * ∫ (x : Config 8), u x ^ 2) ≤ tt * (c * ∫ (x : Config 8), kinetic heavier.mass u x + heavier.potential x * u x ^ 2)
  rw [div_mul_eq_mul_div,div_le_iff₀ t]
  --> ⊢ lighter.groundEnergy * ∫ (x : Fin 8 → Space), u x ^ 2 ≤ heavier.energy u * tt
  apply le_of_mul_le_mul_left _ c0
  --> ⊢ c * (lighter.groundEnergy * ∫ (x : Fin 8 → Space), u x ^ 2) ≤ c * (heavier.energy u * tt)
  unfold Particles.energy
  --> ⊢ … ≤ c * ((∫ (x : Fin 8 → Space), kinetic heavier.mass u x + heavier.potential x * u x ^ 2) * tt)
  linarith
theorem main : Facts → Claim (0) ∧ ¬Claim (0.002453516754) := by
  intro _
  --> a✝ : Facts
  have h := upp
  --> h : lighter.groundEnergy / tt ≤ heavier.groundEnergy
  norm_num [tt] at h
  --> h : lighter.groundEnergy / (1623630820263 / 1623633371203) ≤ heavier.groundEnergy
  unfold Claim quantity
  --> ⊢ 0 ≤ lighter.groundEnergy - heavier.groundEnergy ∧ ¬2453516754e-12 ≤ lighter.groundEnergy - heavier.groundEnergy
  constructor <;> linarith [low,mo]
end
```
